# Energy of a chain of 5 units of nylon 6 (C₃₀H₅₇N₅O₅): bounds proved in Lean

## Problem

I want rigorous lower and upper bounds on the ground-state energy of a chain of 5 units of nylon 6 (C₃₀H₅₇N₅O₅), in hartree. It has 312 electrons, whose total spin is free. The Hamiltonian is the nonrelativistic Coulomb one, with fixed point nuclei, and the energy includes their repulsion. The Lean file below gives their positions in bohr.

## Result

The exact value is between -3233.137 and -1777.48. The bounds differ by 45% of the size of the lower one.

## The claim in Lean 4

```lean
import Mathlib

open MeasureTheory

abbrev Space := EuclideanSpace ℝ (Fin 3)

/-- `N` quantum particles: their masses, their potential energy, and a condition on their wave function. -/
structure Particles (N : ℕ) where
  mass : Fin N → ℝ
  potential : (Fin N → Space) → ℝ
  Allowed : ((Fin N → Space) → ℝ) → Prop

def Particles.IsState {N : ℕ} (S : Particles N) (ψ : (Fin N → Space) → ℝ) : Prop :=
  ContDiff ℝ (⊤ : ℕ∞) ψ ∧ HasCompactSupport ψ ∧ S.Allowed ψ ∧ ∫ x, ψ x ^ 2 = 1

noncomputable def kinetic {N : ℕ} (mass : Fin N → ℝ) (ψ : (Fin N → Space) → ℝ)
    (x : Fin N → Space) : ℝ :=
  ∑ i, ∑ k, fderiv ℝ ψ x (Pi.single i (EuclideanSpace.single k 1)) ^ 2 / (2 * mass i)

noncomputable def Particles.energy {N : ℕ} (S : Particles N) (ψ : (Fin N → Space) → ℝ) : ℝ :=
  ∫ x, (kinetic S.mass ψ x + S.potential x * ψ x ^ 2)

noncomputable def Particles.groundEnergy {N : ℕ} (S : Particles N) : ℝ :=
  sInf (S.energy '' {ψ | S.IsState ψ})

/-- The Pauli principle for electrons, of which the first `up` have spin up and the rest spin down. -/
def Pauli {N : ℕ} (up : ℕ) (ψ : (Fin N → Space) → ℝ) : Prop :=
  ∀ i j : Fin N, i ≠ j → (i.val < up ↔ j.val < up) → ∀ x, ψ (x ∘ Equiv.swap i j) = -ψ x

/-- The Coulomb energy of electrons at `x`, among nuclei given as (charge, position). -/
noncomputable def coulomb {N : ℕ} (nuclei : List (ℝ × Space)) (x : Fin N → Space) : ℝ :=
  ∑ i, ((∑ j ∈ Finset.Iio i, 1 / ‖x i - x j‖) - (nuclei.map fun n => n.1 / ‖x i - n.2‖).sum)

/-- The Coulomb repulsion of the nuclei, with each pair counted once. -/
noncomputable def nuclearRepulsion : List (ℝ × Space) → ℝ
  | [] => 0
  | n :: rest => (rest.map fun m => n.1 * m.1 / ‖n.2 - m.2‖).sum + nuclearRepulsion rest

/-- `N` electrons, `up` of them with spin up, among fixed nuclei. -/
noncomputable def molecule (N up : ℕ) (nuclei : List (ℝ × Space)) : Particles N where
  mass _ := 1
  potential x := coulomb nuclei x + nuclearRepulsion nuclei
  Allowed := Pauli up

/-- The same particles, with a further condition on their wave function. -/
def Particles.restrict {N : ℕ} (S : Particles N) (P : ((Fin N → Space) → ℝ) → Prop) : Particles N :=
  { S with Allowed := fun ψ => S.Allowed ψ ∧ P ψ }

/-- The same particles, with `V` added to their potential energy. -/
def Particles.perturb {N : ℕ} (S : Particles N) (V : (Fin N → Space) → ℝ) : Particles N :=
  { S with potential := fun x => S.potential x + V x }

/-- The energy levels, by the min-max principle. They are counted from 0, with multiplicity. -/
noncomputable def Particles.level {N : ℕ} (S : Particles N) (k : ℕ) : ℝ :=
  sInf {E | ∃ ψ : Fin (k + 1) → (Fin N → Space) → ℝ, ∀ c : Fin (k + 1) → ℝ, ∑ a, c a ^ 2 = 1 →
    S.IsState (∑ a, c a • ψ a) ∧ S.energy (∑ a, c a • ψ a) ≤ E}

noncomputable def mean {N : ℕ} (f ψ : (Fin N → Space) → ℝ) : ℝ :=
  ∫ x, f x * ψ x ^ 2

/-- The value of `A` in the ground state, or its least value if there are several: the lower limit of
`A ψ` as the energy of `ψ` tends to the lowest. -/
noncomputable def Particles.groundValue {N : ℕ} (S : Particles N) (A : ((Fin N → Space) → ℝ) → ℝ) : ℝ :=
  sSup {a | ∃ ε > 0, ∀ ψ, S.IsState ψ → S.energy ψ ≤ S.groundEnergy + ε → a ≤ A ψ}

noncomputable def nuclei : List (ℝ × Space) :=
  [(7, !₂[-0.998, 6.65, -30.073]), (6, !₂[-0.517, 5.96, -27.448]), (6, !₂[-0.467, 3.087, -27.163]),
   (6, !₂[0.263, 2.207, -24.502]), (6, !₂[-1.64, 2.994, -22.465]), (6, !₂[-0.995, 1.878, -19.878]),
   (6, !₂[-1.627, -0.913, -19.646]), (8, !₂[-2.8, -2.106, -21.246]), (7, !₂[-0.789, -1.95, -17.399]),
   (6, !₂[-0.997, -4.645, -16.952]), (6, !₂[-0.873, -5.315, -14.146]), (6, !₂[1.728, -4.807, -12.981]),
   (6, !₂[1.998, -5.839, -10.291]), (6, !₂[0.226, -4.578, -8.39]), (6, !₂[0.711, -5.466, -5.705]),
   (8, !₂[2.344, -7.005, -5.134]), (7, !₂[-0.885, -4.35, -3.974]), (6, !₂[-0.729, -4.897, -1.296]),
   (6, !₂[1.376, -3.387, -0.019]), (6, !₂[1.413, -3.862, 2.831]), (6, !₂[3.681, -2.674, 4.188]),
   … (24 more lines like those above)
   (1, !₂[-3.981, -3.735, 23.877]), (1, !₂[1.467, -2.102, 25.032]), (1, !₂[-1.31, -0.646, 26.225]),
   (1, !₂[0.584, -3.532, 29.46])]

noncomputable def quantity : ℝ :=
  (molecule 312 156 nuclei).groundEnergy

def Claim (bound : ℝ) : Prop :=
  bound ≤ quantity
```

## Numerical facts

These assertions were checked in ball arithmetic. The proof assumes them, as the proposition `Facts` about exact real numbers, with their definitions in the namespace `Numerics`. A body of `...` stands for an array in the certificate.

```python
# Left out here: 63 repetitive lines, which define qm_gauss_derivative, qm_gauss_coefficient, qm_boys_down, qm_hermite_coulomb, qm_expansion, qm_product, qm_overlap, qm_slopes, qm_triple.

@table(97)
def Zn(a: Nat) -> Real:
    return real(7) if a == 0 else real(6) if a == 1 else real(6) if a == 2 else real(6) if a == 3 else real(6) if a == 4 else real(6) if a == 5 else real(6) if a == 6 else real(8) if a == 7 else real(7) if a == 8 else real(6) if a == 9 else real(6) if a == 10 else real(6) if a == 11 else real(6) if a == 12 else real(6) if a == 13 else real(6) if a == 14 else real(8) if a == 15 else real(7) if a == 16 else real(6) if a == 17 else real(6) if a == 18 else real(6) if a == 19 else real(6) if a == 20 else real(6) if a == 21 else real(6) if a == 22 else real(8) if a == 23 else real(7) if a == 24 else real(6) if a == 25 else real(6) if a == 26 else real(6) if a == 27 else real(6) if a == 28 else real(6) if a == 29 else real(6) if a == 30 else real(8) if a == 31 else real(7) if a == 32 else real(6) if a == 33 else real(6) if a == 34 else real(6) if a == 35 else real(6) if a == 36 else real(6) if a == 37 else real(6) if a == 38 else real(8) if a == 39 else real(1) if a == 40 else real(1) if a == 41 else real(1) if a == 42 else real(1) if a == 43 else real(1) if a == 44 else real(1) if a == 45 else real(1) if a == 46 else real(1) if a == 47 else real(1) if a == 48 else real(1) if a == 49 else real(1) if a == 50 else real(1) if a == 51 else real(1) if a == 52 else real(1) if a == 53 else real(1) if a == 54 else real(1) if a == 55 else real(1) if a == 56 else real(1) if a == 57 else real(1) if a == 58 else real(1) if a == 59 else real(1) if a == 60 else real(1) if a == 61 else real(1) if a == 62 else real(1) if a == 63 else real(1) if a == 64 else real(1) if a == 65 else real(1) if a == 66 else real(1) if a == 67 else real(1) if a == 68 else real(1) if a == 69 else real(1) if a == 70 else real(1) if a == 71 else real(1) if a == 72 else real(1) if a == 73 else real(1) if a == 74 else real(1) if a == 75 else real(1) if a == 76 else real(1) if a == 77 else real(1) if a == 78 else real(1) if a == 79 else real(1) if a == 80 else real(1) if a == 81 else real(1) if a == 82 else real(1) if a == 83 else real(1) if a == 84 else real(1) if a == 85 else real(1) if a == 86 else real(1) if a == 87 else real(1) if a == 88 else real(1) if a == 89 else real(1) if a == 90 else real(1) if a == 91 else real(1) if a == 92 else real(1) if a == 93 else real(1) if a == 94 else real(1) if a == 95 else real(1) if a == 96 else real(0)
# Left out here: 9 repetitive lines, which define X0, X1, X2.

def Xn(a: Nat, k: Nat) -> Real:
    return X0(a) if k == 0 else X1(a) if k == 1 else X2(a)
NR = sum(Zn(a)*Zn(b)/sqrt(sum((Xn(a,k)-Xn(b,k))**2 for k in range(3))) for a in range(97) for b in range(a))
assert all(abs(Xn(a,k)) <= 40 for a in range(97) for k in range(3))

def la(i: Nat) -> Real: ...
def lc(i: Nat) -> Real: ...
def lY(i: Nat) -> Real: ...
def lv(i: Nat) -> Real: ...
def lp(i: Nat) -> Real: ...
def ds(l: Real, h: Real, x: Real) -> Real:
    return max(0,max(l-x,x-h))**2
def tree(n: Nat, a: Real, b: Real, c: Real, d: Real, e: Real, f: Real) -> Nat:
    return 1 if n == 0 else 0 if sum(lc(i)*exp(-(2*la(i)*(ds(a,b,Xn(i,0))+ds(c,d,Xn(i,1))+ds(e,f,Xn(i,2))))) for i in range(97)) <= 1 else tree(n-1,a,(a+b)/2,c,d,e,f)+tree(n-1,(a+b)/2,b,c,d,e,f) if b-a > 0.9*max(d-c,f-e) else tree(n-1,a,b,c,(c+d)/2,e,f)+tree(n-1,a,b,(c+d)/2,d,e,f) if d-c > 0.9*(f-e) else tree(n-1,a,b,c,d,e,(e+f)/2)+tree(n-1,a,b,c,d,(e+f)/2,f)
def le0(i: Nat) -> Real:
    return lY(i)**2/8+3*la(i)
def scr(i: Nat, r: Real) -> Real:
    return Zn(i)*(1-erf(1/sqrt(lp(0)+lv(i))*r))
def wg(i: Nat, r: Real) -> Real:
    return lc(i)*exp(-(2*la(i)*r**2))
def cell(i: Nat, l: Real, h: Real) -> Real:
    return scr(i,l)+wg(i,l)*h*le0(i)-wg(i,h)*(lY(i)+l*(lp(1)+2*la(i)**2*l**2))-0.0001*l
assert 0<lp(0) and 0<lp(1)
assert all(0<la(i) and 0<lc(i) and 0<lY(i) and 0<lv(i) and 0<Zn(i) and scr(i,10)<=0.001 and le0(i)<=lp(1)+2*la(i)**2*100 for i in range(97))
assert all(cell(i,real(j)/10000,(real(j)+1)/10000)<=0 for i in range(97) for j in range(100000))
assert all(tree(70,-40,40,-40,40,real(j)*10-40,real(j)*10-30)==0 for j in range(9))
CE = sum(Zn(a)*(2*(1/sqrt(lv(a)+lv(b)))/sqrt(pi)*boys(0,(1/sqrt(lv(a)+lv(b)))**2*sum((Xn(a,k)-Xn(b,k))**2 for k in range(3))))*Zn(b) for a in range(97) for b in range(97))
LB = NR-CE/2-312*(lp(1)+0.0097+1/sqrt(2*pi*lp(0)))-2*sum(lc(i)*(3*lY(i)**2/8) for i in range(97))

def al(i: Nat) -> Real: ...
def ce(i: Nat, k: Nat) -> Real: ...
def co(i: Nat, k: Nat) -> Real: ...
@table(361,361)
def uS(i: Nat, j: Nat) -> Real:
    return qm_overlap(al(i),ce(i,0),0,al(j),ce(j,0),0)*qm_overlap(al(i),ce(i,1),0,al(j),ce(j,1),0)*qm_overlap(al(i),ce(i,2),0,al(j),ce(j,2),0)
@table(361,361)
def uA(i: Nat, j: Nat) -> Real:
    return al(i)+al(j)
@table(361,361)
def uK(i: Nat, j: Nat) -> Real:
    return qm_product(al(i),ce(i,0),0,al(j),ce(j,0),0,0)*qm_product(al(i),ce(i,1),0,al(j),ce(j,1),0,0)*qm_product(al(i),ce(i,2),0,al(j),ce(j,2),0,0)/uA(i,j)
@table(361,361)
def uQ0(i: Nat, j: Nat) -> Real:
    return (al(i)*ce(i,0)+al(j)*ce(j,0))/uA(i,j)
@table(361,361)
def uQ1(i: Nat, j: Nat) -> Real:
    return (al(i)*ce(i,1)+al(j)*ce(j,1))/uA(i,j)
@table(361,361)
def uQ2(i: Nat, j: Nat) -> Real:
    return (al(i)*ce(i,2)+al(j)*ce(j,2))/uA(i,j)
@table(361,361)
def uT(i: Nat, j: Nat) -> Real:
    return qm_slopes(al(i),ce(i,0),0,al(j),ce(j,0),0)*qm_overlap(al(i),ce(i,1),0,al(j),ce(j,1),0)*qm_overlap(al(i),ce(i,2),0,al(j),ce(j,2),0)+qm_overlap(al(i),ce(i,0),0,al(j),ce(j,0),0)*qm_slopes(al(i),ce(i,1),0,al(j),ce(j,1),0)*qm_overlap(al(i),ce(i,2),0,al(j),ce(j,2),0)+qm_overlap(al(i),ce(i,0),0,al(j),ce(j,0),0)*qm_overlap(al(i),ce(i,1),0,al(j),ce(j,1),0)*qm_slopes(al(i),ce(i,2),0,al(j),ce(j,2),0)
@table(361,361)
def uV(i: Nat, j: Nat) -> Real:
    return sum(Zn(a)*(2*pi*uK(i,j)*boys(0,uA(i,j)*((uQ0(i,j)-Xn(a,0))**2+(uQ1(i,j)-Xn(a,1))**2+(uQ2(i,j)-Xn(a,2))**2))) for a in range(97))
@table(156,361)
def uZ(i: Nat, j: Nat) -> Real:
    return sum(uS(j,q)*co(i,q) for q in range(361))
@table(156,156)
def uW(i: Nat, j: Nat) -> Real:
    return sum(co(j,p)*uZ(i,p) for p in range(361))-sum(uW(k,j)*uW(k,i)/uW(k,k) for k in range(i))
@table(156,361)
def uU(i: Nat, j: Nat) -> Real:
    return (co(i,j)-sum(uW(k,i)/sqrt(uW(k,k))*uU(k,j) for k in range(i)))/sqrt(uW(i,i))
@table(361,361)
def uP(i: Nat, j: Nat) -> Real:
    return sum(uU(k,i)*uU(k,j) for k in range(156))
def ud(i: Nat) -> Real:
    return 1.001*sqrt(uP(i,i))
uC = 2*pi**2
@table(361,361)
def ut(i: Nat, j: Nat) -> Real:
    return ud(i)*ud(j)*abs(uK(i,j))
@table(361,361)
def uw(i: Nat, j: Nat) -> Real:
    return 6*uC*sqrt(pi/uA(i,j))*ut(i,j)
@table(361,361)
def uh(i: Nat, j: Nat) -> Real:
    return 0.000001/uw(i,j)
def uG(p: Nat, q: Nat, r: Nat, s: Nat) -> Real:
    return uC*sqrt(pi/(uA(p,q)+uA(r,s)))*uK(p,q)*uK(r,s)*boys(0,uA(p,q)*uA(r,s)/(uA(p,q)+uA(r,s))*((uQ0(p,q)-uQ0(r,s))**2+(uQ1(p,q)-uQ1(r,s))**2+(uQ2(p,q)-uQ2(r,s))**2))
uTot = sum(ut(r,s) for r in range(361) for s in range(361))
def uE(p: Nat, q: Nat, r: Nat, s: Nat) -> Real:
    return (4*uP(p,q)*uP(r,s)-2*uP(p,s)*uP(q,r))*uG(p,q,r,s)
UB = NR+sum((uP(p,q)+uP(p,q))*(uT(p,q)/2-uV(p,q)) for p in range(361) for q in range(361))+sum((0 if p<q else (real(2) if q<p else real(1))*(uw(p,q)*uTot if uw(p,q)*uTot<0.001 else sum((uw(p,q)*ut(r,s) if ut(r,s)<uh(p,q) else uE(p,q,r,s)) for r in range(361) for s in range(361)))) for p in range(361) for q in range(361))/2
assert all(0<al(i) for i in range(361))
assert all(0<uW(i,i) for i in range(156))
assert all(abs(uP(i,j))<=ud(i)*ud(j) for i in range(361) for j in range(361))

assert -3233.137 <= show(LB)
assert show(UB) < -1777.48
```

The certificate's arrays, by value or by size: al: 361; ce: 361 × 3; co: 156 × 361; la: 97; lc: 97; lY: 97; lv: 97; lp = [0.12645621679890362, 1.8711098451784256].

The calls to `show` printed:

```text
[-3233.136832056481237085421 +/- 1.60e-13]
[-1777.492029243896834778127 +/- 1.73e-10]
```

## Proof

Comments that start with `-->` or `/->` are Lean's own output: what is new in the first goal and its hypotheses before the next tactic, apart from very long entries. In them, … is a subterm that hasn't changed since that goal or hypothesis was last shown.

```lean
-- Left out here: 1281 repetitive declarations (Config, unit, unitOf, …, Facts).
section
noncomputable def Rn (a:ℕ) : Space := !₂[Numerics.Xn a 0,Numerics.Xn a 1,Numerics.Xn a 2]
set_option maxRecDepth 100000 in
theorem nuc : nuclei = QM.nucleiOf 97 Numerics.Zn Numerics.Xn := rfl
theorem nsq (x:Space) : ‖x‖^2=x 0^2+x 1^2+x 2^2 := by
  simp [EuclideanSpace.norm_sq_eq,Fin.sum_univ_three]
end

-- Module L
def L.Facts : Prop :=
  (((0 : ℝ) < (Numerics.«lp» (0 : ℕ))) ∧ ((0 : ℝ) < (Numerics.«lp» (1 : ℕ)))) ∧
  (∀ «i» : ℕ, «i» < (97 : ℕ) → (((0 : ℝ) < (Numerics.«la» «i»)) ∧ (((0 : ℝ) < (Numerics.«lc» «i»)) ∧ (((0 : ℝ) < (Numerics.«lY» «i»)) ∧ (((0 : ℝ) < (Numerics.«lv» «i»)) ∧ (((0 : ℝ) < (Numerics.«Zn» «i»)) ∧ (((Numerics.«scr» «i» (10 : ℝ)) ≤ (0.001 : ℝ)) ∧ ((Numerics.«le0» «i») ≤ ((Numerics.«lp» (1 : ℕ)) + (((2 : ℝ) * ((Numerics.«la» «i») ^ (2 : ℕ))) * (100 : ℝ))))))))))) ∧
  (∀ «i» : ℕ, «i» < (97 : ℕ) → (∀ «j» : ℕ, «j» < (100000 : ℕ) → ((Numerics.«cell» «i» (((Nat.cast «j» : ℝ)) / (10000 : ℝ)) ((((Nat.cast «j» : ℝ)) + (1 : ℝ)) / (10000 : ℝ))) ≤ (0 : ℝ)))) ∧
  (∀ «j» : ℕ, «j» < (9 : ℕ) → ((Numerics.«tree» (70 : ℕ) (-(40 : ℝ)) (40 : ℝ) (-(40 : ℝ)) (40 : ℝ) ((((Nat.cast «j» : ℝ)) * (10 : ℝ)) - (40 : ℝ)) ((((Nat.cast «j» : ℝ)) * (10 : ℝ)) - (30 : ℝ))) = (0 : ℕ))) ∧
  True
section
section
open QM Numerics Finset
def In (l h x:ℝ) := l≤x ∧ x≤h
lemma In.sp {l h x} (H:In l h x) : In l ((l+h)/2) x ∨ In ((l+h)/2) h x :=
  (le_total x ((l+h)/2)).imp (⟨H.1,·⟩) (⟨·,H.2⟩)
lemma In.le {l h x} (H:In l h x) (y) : ds l h y ≤ (x-y)^2 := by
  rw [ds,←sq_abs (x-y)]
  --> ⊢ max 0 (max (l - y) (y - h)) ^ 2 ≤ |x - y| ^ 2
  apply pow_le_pow_left₀ (by simp)
  --> ⊢ max 0 (max (l - y) (y - h)) ≤ |x - y|
  unfold In at H
  --> H : l ≤ x ∧ x ≤ h
  grind
lemma cover (H:L.Facts) (x:Space) : ∑ i∈range 97,wg i ‖x-Rn i‖ ≤ 1 ∨ ¬B.Facts := by
  refine Or.symm <| not_or_of_imp fun hb => ?_
  --> hb : B.Facts  ⊢ ∑ i ∈ range 97, wg i ‖x - Rn i‖ ≤ 1
  obtain ⟨-,hp,-,ht⟩ := H
  --> hp : ∀ i < 97, 0 < la i ∧ 0 < lc i ∧ 0 < lY i ∧ 0 < lv i ∧ 0 < Zn i ∧ scr i 10 ≤ 1e-3 ∧ le0 i ≤ Numerics.lp 1 + 2 * la i ^ 2 * 100
  --> ht : (∀ j < 9, tree 70 (-40) 40 (-40) 40 (↑j * 10 - 40) (↑j * 10 - 30) = 0) ∧ True
  let y (k) := max (-40) (min 40 (x k))
  have hy (k) : In (-40) 40 (y k) := by unfold In y; /-> ⊢ -40 ≤ max (-40) (min 40 (x.ofLp k)) ∧ max (-40) (min 40 (x.ofLp k)) ≤ 40 -/ grind
  have cl (k) (z:ℝ) (h:|z|≤40) : (y k-z)^2≤(x k-z)^2 := by rw [sq_le_sq]; unfold y; /-> ⊢ |max (-40) (min 40 (x.ofLp k)) - z| ≤ |x.ofLp k - z| -/ grind
  have K (n) : ∀ a b c d e f,tree n a b c d e f=0 → In a b (y 0) → In c d (y 1) → In e f (y 2) → ∑ i∈range 97,wg i ‖x-Rn i‖ ≤ 1 := by
    induction n with
    --> ⊢ ∀ (a b c d e f : ℝ), tree 0 a b c d e f = 0 → …
    | zero => intro a b c d e f h; rw [tree] at h; /-> a b c d e f : ℝ -/ simp at h
    | succ n ih =>
      --> ih : ∀ (a b c d e f : ℝ), tree n a b c d e f = 0 → In a b (y 0) → In c d (y 1) → In e f (y 2) → ∑ i ∈ range 97, wg i ‖x - Rn i‖ ≤ 1
      --> ⊢ ∀ (a b c d e f : ℝ), tree (n + 1) a b c d e f = 0 → …
      intro a b c d e f h p q r
      --> a b c d e f : ℝ;  h : tree (n + 1) a b c d e f = 0;  p : In a b (y 0);  q : In c d (y 1)
      --> r : In e f (y 2)
      rw [tree,if_neg (by omega)] at h
      split_ifs at h with h1
      --> h1 : ∑ i ∈ range 97, lc i * Real.exp (-(2 * la i * (ds a b (Xn i 0) + ds c d (Xn i 1) + ds e f (Xn i 2)))) ≤ 1
      --> h : 0 = 0
      · refine le_trans (sum_le_sum fun i hi => ?_) h1
        --> i : ℕ;  hi : i ∈ range 97
        --> ⊢ wg i ‖x - Rn i‖ ≤ lc i * Real.exp (-(2 * la i * (ds a b (Xn i 0) + ds c d (Xn i 1) + ds e f (Xn i 2))))
        have hi' := mem_range.1 hi
        --> hi' : i < 97
        obtain ⟨_,_,-⟩ := hp i (by assumption)
        --> left✝¹ : 0 < la i;  left✝ : 0 < lc i
        rw [wg,nsq]
        --> ⊢ lc i * Real.exp (-(2 * la i * ((x - Rn i).ofLp 0 ^ 2 + (x - Rn i).ofLp 1 ^ 2 + (x - Rn i).ofLp 2 ^ 2))) ≤ …
        gcongr _*Real.exp (-(_*(?_+?_+?_)))
        --> ⊢ ds a b (Xn i 0) ≤ (x - Rn i).ofLp 0 ^ 2
        all_goals exact (In.le (by assumption) _).trans (cl _ _ (hb.1 i (by assumption) _ (by simp)))
      --> h1 : ¬∑ i ∈ range 97, lc i * Real.exp (-(2 * la i * (ds a b (Xn i 0) + ds c d (Xn i 1) + ds e f (Xn i 2)))) ≤ 1
      --> h✝ : b - a > 0.9 * max (d - c) (f - e)
      --> h : tree (n + 1 - 1) a ((a + b) / 2) c d e f + tree (n + 1 - 1) ((a + b) / 2) b c d e f = 0
      all_goals obtain ⟨u,v⟩ := Nat.add_eq_zero_iff.1 h
      --> u : tree (n + 1 - 1) a ((a + b) / 2) c d e f = 0;  v : tree (n + 1 - 1) ((a + b) / 2) b c d e f = 0
      · exact p.sp.elim (ih _ _ _ _ _ _ u · q r) (ih _ _ _ _ _ _ v · q r)
      --> h✝¹ : ¬b - a > 0.9 * max (d - c) (f - e);  h✝ : d - c > 0.9 * (f - e)
      --> h : tree (n + 1 - 1) a b c ((c + d) / 2) e f + tree (n + 1 - 1) a b ((c + d) / 2) d e f = 0
      --> u : tree (n + 1 - 1) a b c ((c + d) / 2) e f = 0;  v : tree (n + 1 - 1) a b ((c + d) / 2) d e f = 0
      · exact q.sp.elim (ih _ _ _ _ _ _ u p · r) (ih _ _ _ _ _ _ v p · r)
      --> h✝¹ : ¬b - a > 0.9 * max (d - c) (f - e);  h✝ : ¬d - c > 0.9 * (f - e)
      --> h : tree (n + 1 - 1) a b c d e ((e + f) / 2) + tree (n + 1 - 1) a b c d ((e + f) / 2) f = 0
      --> u : tree (n + 1 - 1) a b c d e ((e + f) / 2) = 0;  v : tree (n + 1 - 1) a b c d ((e + f) / 2) f = 0
      · exact r.sp.elim (ih _ _ _ _ _ _ u p q) (ih _ _ _ _ _ _ v p q)
  obtain ⟨_,_⟩ := hy 2
  --> left✝ : -40 ≤ y 2;  right✝ : y 2 ≤ 40
  have z : 0≤(y 2+40)/10 := by linarith
  exact K _ _ _ _ _ _ _ (ht.1 ⌊(y 2+40)/10⌋₊ ((Nat.floor_lt z).2 (by push_cast; linarith))) (hy 0) (hy 1) ⟨by linarith [Nat.floor_le z],by linarith [Nat.lt_floor_add_one ((y 2+40)/10)]⟩
@[gcongr] lemma erfm {a b:ℝ} (h:a≤b) : erf a≤erf b := by
  simpa [softCoulomb_eq_erf _ one_ne_zero] using softCoulomb_mono 1 h
lemma radi (H:L.Facts) (i) (hi:i<97) (r:ℝ) (hr:0<r) :
    Zn i/r-Zn i*softCoulomb (1/√(lp 0+lv i)) r ≤ wg i r*(lY i/r-le0 i+2*la i^2*r^2)+wg i r*lp 1+0.0001 := by
  obtain ⟨⟨_,_⟩,hp,hc,-⟩ := H
  --> left✝ : 0 < Numerics.lp 0;  right✝ : 0 < Numerics.lp 1
  --> hp : ∀ i < 97, 0 < la i ∧ 0 < lc i ∧ 0 < lY i ∧ 0 < lv i ∧ 0 < Zn i ∧ scr i 10 ≤ 1e-3 ∧ le0 i ≤ Numerics.lp 1 + 2 * la i ^ 2 * 100
  --> hc : ∀ i < 97, ∀ j < 100000, cell i (↑j / 10000) ((↑j + 1) / 10000) ≤ 0
  obtain ⟨_,_,_,_,_,t,u⟩ := hp i hi
  --> left✝⁴ : 0 < la i;  left✝³ : 0 < lc i;  left✝² : 0 < lY i;  left✝¹ : 0 < lv i;  left✝ : 0 < Zn i
  --> t : scr i 10 ≤ 1e-3;  u : le0 i ≤ Numerics.lp 1 + 2 * la i ^ 2 * 100
  have k : cell i r r≤0 := by
    rcases lt_or_ge r 10 with h|h
    --> h : r < 10
    · have z : 0≤r*10000 := by positivity
      refine le_trans ?_ (hc i hi ⌊r*10000⌋₊ ((Nat.floor_lt z).2 (by push_cast; /-> ⊢ r * 10000 < 100000 -/ linarith)))
      --> ⊢ cell i r r ≤ cell i (↑⌊r * 10000⌋₊ / 10000) ((↑⌊r * 10000⌋₊ + 1) / 10000)
      have : (⌊r*10000⌋₊:ℝ)/10000≤r := by linarith [Nat.floor_le z]
      have : r≤((⌊r*10000⌋₊:ℝ)+1)/10000 := by linarith [Nat.lt_floor_add_one (r*10000)]
      unfold cell scr wg le0
      gcongr
    --> h : 10 ≤ r
    · have a : scr i r≤ scr i 10 := by unfold scr; /-> ⊢ Zn i * (1 - erf (1 / √(Numerics.lp 0 + lv i) * r)) ≤ Zn i * (1 - erf (1 / √(Numerics.lp 0 + lv i) * 10)) -/ gcongr
      have b : le0 i≤lp 1+2*la i^2*r^2 := u.trans (by gcongr; /-> ⊢ 100 ≤ r ^ 2 -/ nlinarith)
      have c : 0≤wg i r := by unfold wg; /-> ⊢ 0 ≤ lc i * Real.exp (-(2 * la i * r ^ 2)) -/ positivity
      have : 0≤wg i r*lY i := by positivity
      unfold cell
      --> ⊢ scr i r + wg i r * r * le0 i - wg i r * (lY i + r * (Numerics.lp 1 + 2 * la i ^ 2 * r ^ 2)) - 1e-4 * r ≤ 0
      linarith [mul_le_mul_of_nonneg_left b (mul_nonneg c hr.le)]
  have := div_nonpos_of_nonpos_of_nonneg k hr.le
  --> this : cell i r r / r ≤ 0
  rw [softCoulomb_eq_erf _ hr.ne',←sub_nonpos]
  --> ⊢ Zn i / r - Zn i * (erf (1 / √(Numerics.lp 0 + lv i) * r) / r) - (… + 1e-4) ≤ 0
  refine le_trans (le_of_eq ?_) this
  --> ⊢ … = cell i r r / r
  unfold cell scr
  --> ⊢ … = (Zn i * (1 - erf (1 / √(Numerics.lp 0 + lv i) * r)) + wg i r * r * le0 i - wg i r * (lY i + r * (Numerics.lp 1 + 2 * la i ^ 2 * r ^ 2)) - 1e-4 * r) / r
  generalize erf _ = e
  --> e : ℝ  ⊢ Zn i / r - Zn i * (e / r) - … = (Zn i * (1 - e) + wg i r * r * le0 i - … - 1e-4 * r) / r
  field_simp
  --> ⊢ Zn i * (1 - e) - (wg i r * (lY i - r * le0 i + r ^ 3 * 2 * la i ^ 2 + r * Numerics.lp 1) + r * 1e-4) = Zn i * (1 - e) + r * wg i r * le0 i - wg i r * (lY i + r * (Numerics.lp 1 + r ^ 2 * 2 * la i ^ 2)) - r * 1e-4
  ring
noncomputable def ga (a:ℝ) (c x:Space) := Real.exp (-a*‖x-c‖^2)
lemma pga (a c x k) : pd (unit k) (ga a c) x = -2*a*(x k-c k)*ga a c x := by
  have : ga a c=gto a c (fun _=>0) := by ext; simp [ga,gto]
  rw [this,pd_gto]
  fin_cases k <;> simp [gto,Fin.prod_univ_three] <;> ring
lemma loc {a Y:ℝ} (ha:0<a) (hY:0<Y) (c:Space) {u:Space→ℝ} (hu:Test u) :
    ∫ x,ga a c x^2*((Y/‖x-c‖-(Y^2/8+3*a)+2*a^2*‖x-c‖^2)*u x^2-gradSq u x/2) ≤
    3*Y^2/8*(∫ x,hydrogenState Y (0,0,0) (x-c)*ga a c x*u x)^2 := by
  have sm : ContDiff ℝ (⊤:ℕ∞) (ga a c) := (contDiff_const.mul ((contDiff_id.sub contDiff_const).norm_sq ℝ)).exp
  let f := fun x=>ga a c x*u x
  have hf : Test f := ⟨sm.mul hu.smooth,hu.compact.mul_left⟩
  have df := hf.smooth.differentiable (by simp)
  --> df : Differentiable ℝ f
  have p (k x) : pd (unit k) f x=_ := pd_mul (sm.differentiable (by simp) x) (hu.smooth.differentiable (by simp) x)
  --> p : ∀ (k : Fin 3) (x : Space), pd (unit k) f x = pd (unit k) (ga a c) x * u x + ga a c x * pd (unit k) u x
  have fe (x) : f x=ga a c x*u x := rfl
  clear_value f
  have b (k:Fin 3) : ∫ x,(f x^2+2*((x k-c k)*(f x*pd (unit k) f x)))=0 := by
    have h := by_parts (f:=fun x:Space=>x k-c k) (g:=fun x=>f x*f x) (by fun_prop) (by fun_prop) (unit k)
    --> h : ∫ (x : Space), (x.ofLp k - c.ofLp k) * pd (unit k) (fun x => f x * f x) x = -∫ (x : Space), pd (unit k) (fun x => x.ofLp k - c.ofLp k) x * (f x * f x)
    have d (x) : pd (unit k) (fun x:Space=>x k-c k) x=1 := pd_of_line (by fun_prop) (by simp [unit]; /-> x : Space  ⊢ HasDerivAt (HAdd.hAdd (x.ofLp k)) 1 0 -/ exact (hasDerivAt_id' _).const_add _)
    simp only [d,pd_mul (df _) (df _),one_mul] at h
    --> h : ∫ (x : Space), (x.ofLp k - c.ofLp k) * (pd (unit k) f x * f x + f x * pd (unit k) f x) = -∫ (x : Space), f x * f x
    rw [integral_add (by fun_prop) (by fun_prop)]
    --> ⊢ (∫ (a : Space), f a ^ 2) + ∫ (a : Space), 2 * ((a.ofLp k - c.ofLp k) * (f a * pd (unit k) f a)) = 0
    have e (x:Space) : 2*((x k-c k)*(f x*pd (unit k) f x))=(x k-c k)*(pd (unit k) f x*f x+f x*pd (unit k) f x) := by ring
    simp only [e,h,sq]; /-> ⊢ (∫ (a : Space), f a * f a) + -∫ (x : Space), f x * f x = 0 -/ ring
  have g := hydrogen_gap hY c hf
  --> g : (-Y ^ 2 / 8 * ∫ (x : Space), f x ^ 2) - 3 * Y ^ 5 / (8 * Real.pi) * (∫ (x : Space), Real.exp (-Y * ‖x - c‖) * f x) ^ 2 ≤ form₁ (fun x => -Y / ‖x - c‖) f f
  have e : (∫ x,hydrogenState Y (0,0,0) (x-c)*ga a c x*u x)=√(Y^3/Real.pi)*∫ x,Real.exp (-Y*‖x-c‖)*f x := by
    simp only [hydrogenState_zero hY,fe,mul_assoc,integral_const_mul]
  rw [e,mul_pow,Real.sq_sqrt (by positivity)]
  --> ⊢ … ≤ 3 * Y ^ 2 / 8 * (Y ^ 3 / Real.pi * (∫ (x : Space), Real.exp (-Y * ‖x - c‖) * f x) ^ 2)
  rw [form₁_self (by fun_prop) hf.trial] at g
  --> g : … ≤ (∫ (x : Space), gradSq f x) / 2 + ∫ (x : Space), -Y / ‖x - c‖ * f x ^ 2
  calc _ = ∫ x,(-Y^2/8*f x^2-gradSq f x/2- -Y/‖x-c‖*f x^2-a*∑ k,(f x^2+2*((x k-c k)*(f x*pd (unit k) f x)))) := by
        congr 1; ext x
        --> x : Space
        --> ⊢ ga a c x ^ 2 * ((Y / ‖x - c‖ - (Y ^ 2 / 8 + 3 * a) + 2 * a ^ 2 * ‖x - c‖ ^ 2) * u x ^ 2 - gradSq u x / 2) = -Y ^ 2 / 8 * f x ^ 2 - gradSq f x / 2 - -Y / ‖x - c‖ * f x ^ 2 - a * ∑ k, (f x ^ 2 + 2 * ((x.ofLp k - c.ofLp k) * (f x * pd (unit k) f x)))
        simp only [gradSq,p,pga,fe,nsq,Fin.sum_univ_three,PiLp.sub_apply]; ring
    _ ≤ _ := by
      iterate 3 rw [integral_sub (by fun_prop) (by fun_prop)]
      --> ⊢ (((∫ (a : Space), -Y ^ 2 / 8 * f a ^ 2) - ∫ (a : Space), gradSq f a / 2) - ∫ (a : Space), -Y / ‖a - c‖ * f a ^ 2) - ∫ (a_1 : Space), a * ∑ k, (f a_1 ^ 2 + 2 * ((a_1.ofLp k - c.ofLp k) * (f a_1 * pd (unit k) f a_1))) ≤ …
      rw [integral_const_mul,integral_const_mul,integral_div,integral_finsetSum _ (by intros; /-> i✝ : Fin 3;  a✝ : i✝ ∈ univ  ⊢ Integrable (fun a => f a ^ 2 + 2 * ((a.ofLp i✝ - c.ofLp i✝) * (f a * pd (unit i✝) f a))) volume -/ fun_prop)]
      --> ⊢ ((-Y ^ 2 / 8 * ∫ (a : Space), f a ^ 2) - (∫ (a : Space), gradSq f a) / 2 - …) - a * ∑ i, ∫ (a : Space), f a ^ 2 + 2 * ((a.ofLp i - c.ofLp i) * (f a * pd (unit i) f a)) ≤ …
      simp only [b,sum_const_zero]
      --> ⊢ ((-Y ^ 2 / 8 * ∫ (a : Space), f a ^ 2) - (∫ (a : Space), gradSq f a) / 2 - ∫ (a : Space), -Y / ‖a - c‖ * f a ^ 2) - a * 0 ≤ 3 * Y ^ 2 / 8 * (Y ^ 3 / Real.pi * (∫ (x : Space), Real.exp (-Y * ‖x - c‖) * f x) ^ 2)
      linear_combination g
noncomputable def vv (x:Space) := ∑ i∈range 97,(Zn i*softCoulomb (1/√(lp 0+lv i)) ‖x-Rn i‖-Zn i/‖x-Rn i‖)
@[fun_prop] lemma wvv : Weight vv := by
  have (i:ℕ) : Weight fun x:Space=>softCoulomb (1/√(lp 0+lv i)) ‖x-Rn i‖ := by fun_prop (disch:=positivity)
  unfold vv; /-> ⊢ Weight fun x => ∑ i ∈ range 97, (Zn i * softCoulomb (1 / √(Numerics.lp 0 + lv i)) ‖x - Rn i‖ - Zn i / ‖x - Rn i‖) -/ fun_prop (disch:=positivity)
noncomputable def orb (i:ℕ) (x:Space) := hydrogenState (lY i) (0,0,0) (x-Rn i)*ga (la i) (Rn i) x
lemma oneb (H:L.Facts) (hb:B.Facts) (u:Space→ℝ) (hu:Test u) : -(lp 1+0.0097)*∫ x,u x^2 ≤ form₁ vv u u+∑ i∈range 97,lc i*(3*lY i^2/8)*(∫ x,orb i x*u x)^2 := by
  let F (i x) := lc i*(ga (la i) (Rn i) x^2*((lY i/‖x-Rn i‖-le0 i+2*la i^2*‖x-Rn i‖^2)*u x^2-gradSq u x/2))
  have I : ∀ i∈range 97,Integrable (F i) := fun i hi => by
    --> i : ℕ;  hi : i ∈ range 97  ⊢ Integrable (F i) volume
    have := (H.2.1 i (mem_range.1 hi)).1
    --> this : 0 < la i
    have : Trial (ga (la i) (Rn i)) := by unfold ga; /-> ⊢ Trial fun x => Real.exp (-la i * ‖x - Rn i‖ ^ 2) -/ fun_prop (disch:=positivity)
    unfold F; /-> ⊢ Integrable (fun x => lc i * (ga (la i) (Rn i) x ^ 2 * ((lY i / ‖x - Rn i‖ - le0 i + 2 * la i ^ 2 * ‖x - Rn i‖ ^ 2) * u x ^ 2 - gradSq u x / 2))) volume -/ fun_prop
  have A : ∑ i∈range 97,∫ x,F i x ≤ ∑ i∈range 97,lc i*(3*lY i^2/8)*(∫ x,orb i x*u x)^2 := sum_le_sum fun i hi => by
    --> i : ℕ;  hi : i ∈ range 97
    --> ⊢ ∫ (x : Space), F i x ≤ lc i * (3 * lY i ^ 2 / 8) * (∫ (x : Space), orb i x * u x) ^ 2
    obtain ⟨a,c,y,-⟩ := H.2.1 i (mem_range.1 hi)
    --> a : 0 < la i;  c : 0 < lc i;  y : 0 < lY i
    unfold F
    --> ⊢ ∫ (x : Space), lc i * (ga (la i) (Rn i) x ^ 2 * ((lY i / ‖x - Rn i‖ - le0 i + 2 * la i ^ 2 * ‖x - Rn i‖ ^ 2) * u x ^ 2 - gradSq u x / 2)) ≤ …
    rw [integral_const_mul,mul_assoc (lc i)]
    --> ⊢ lc i * ∫ (a : Space), ga (la i) (Rn i) a ^ 2 * ((lY i / ‖a - Rn i‖ - le0 i + 2 * la i ^ 2 * ‖a - Rn i‖ ^ 2) * u a ^ 2 - gradSq u a / 2) ≤ lc i * (3 * lY i ^ 2 / 8 * (∫ (x : Space), orb i x * u x) ^ 2)
    exact mul_le_mul_of_nonneg_left (loc a y _ hu) c.le
  have C : ∫ x,(-(lp 1+0.0097)*u x^2-gradSq u x/2-vv x*u x^2) ≤ ∫ x,∑ i∈range 97,F i x := by
    apply integral_mono_ae (by fun_prop) (integrable_finsetSum _ I)
    --> ⊢ (fun x => …) ≤ᵐ[volume] fun a => ∑ i ∈ range 97, F i a
    filter_upwards [ae_all_iff.2 fun i=>Measure.ae_ne volume (Rn i)] with x hx
    --> x : Space;  hx : ∀ (i : ℕ), x ≠ Rn i
    --> ⊢ -(Numerics.lp 1 + 97e-4) * u x ^ 2 - gradSq u x / 2 - vv x * u x ^ 2 ≤ ∑ i ∈ range 97, F i x
    have c := (cover H x).resolve_right (not_not.2 hb)
    --> c : ∑ i ∈ range 97, wg i ‖x - Rn i‖ ≤ 1
    have r := sum_le_sum fun i hi=>radi H i (mem_range.1 hi) _ (norm_pos_iff.2 (sub_ne_zero.2 (hx i)))
    --> r : ∑ i ∈ range 97, (Zn i / ‖x - Rn i‖ - Zn i * softCoulomb (1 / √(Numerics.lp 0 + lv i)) ‖x - Rn i‖) ≤ ∑ i ∈ range 97, (wg i ‖x - Rn i‖ * (lY i / ‖x - Rn i‖ - le0 i + 2 * la i ^ 2 * ‖x - Rn i‖ ^ 2) + wg i ‖x - Rn i‖ * Numerics.lp 1 + 1e-4)
    have e (i) : F i x=wg i ‖x-Rn i‖*(lY i/‖x-Rn i‖-le0 i+2*la i^2*‖x-Rn i‖^2)*u x^2-wg i ‖x-Rn i‖*(gradSq u x/2) := by
      simp only [F,wg,ga,←Real.exp_nat_mul]; push_cast; /-> ⊢ lc i * (Real.exp (2 * (-la i * ‖x - Rn i‖ ^ 2)) * (… * u x ^ 2 - gradSq u x / 2)) = lc i * Real.exp (-(2 * la i * ‖x - Rn i‖ ^ 2)) * (lY i / ‖x - Rn i‖ - le0 i + 2 * la i ^ 2 * ‖x - Rn i‖ ^ 2) * u x ^ 2 - lc i * Real.exp (-(2 * la i * ‖x - Rn i‖ ^ 2)) * (gradSq u x / 2) -/ ring_nf
    simp only [e,vv,sum_sub_distrib,sum_add_distrib,←sum_mul,sum_const,card_range,nsmul_eq_mul] at r ⊢
    --> r : ∑ x_1 ∈ range 97, Zn x_1 / ‖x - Rn x_1‖ - ∑ x_1 ∈ range 97, Zn x_1 * softCoulomb (1 / √(Numerics.lp 0 + lv x_1)) ‖x - Rn x_1‖ ≤ ∑ x_1 ∈ range 97, wg x_1 ‖x - Rn x_1‖ * (lY x_1 / ‖x - Rn x_1‖ - le0 x_1 + 2 * la x_1 ^ 2 * ‖x - Rn x_1‖ ^ 2) + (∑ i ∈ range 97, wg i ‖x - Rn i‖) * Numerics.lp 1 + ↑97 * 1e-4
    --> ⊢ … - (∑ x_1 ∈ range 97, Zn x_1 * softCoulomb (1 / √(Numerics.lp 0 + lv x_1)) ‖x - Rn x_1‖ - ∑ x_1 ∈ range 97, Zn x_1 / ‖x - Rn x_1‖) * u x ^ 2 ≤ (∑ i ∈ range 97, wg i ‖x - Rn i‖ * (lY i / ‖x - Rn i‖ - le0 i + 2 * la i ^ 2 * ‖x - Rn i‖ ^ 2)) * u x ^ 2 - (∑ i ∈ range 97, wg i ‖x - Rn i‖) * (gradSq u x / 2)
    have := H.1.2
    --> this : 0 < Numerics.lp 1
    have g : 0≤gradSq u x/2+lp 1*u x^2 := by unfold gradSq; /-> ⊢ 0 ≤ (∑ k, pd (unit k) u x ^ 2) / 2 + Numerics.lp 1 * u x ^ 2 -/ positivity
    push_cast at r
    --> r : … ≤ … + 97 * 1e-4
    linarith [mul_le_mul_of_nonneg_left c g,mul_le_mul_of_nonneg_left r (sq_nonneg (u x))]
  iterate 2 rw [integral_sub (by fun_prop) (by fun_prop)] at C
  --> C : ((∫ (a : Space), -(Numerics.lp 1 + 97e-4) * u a ^ 2) - ∫ (a : Space), gradSq u a / 2) - ∫ (a : Space), vv a * u a ^ 2 ≤ …
  rw [integral_finsetSum _ I,integral_const_mul,integral_div] at C
  --> C : (-(Numerics.lp 1 + 97e-4) * ∫ (a : Space), u a ^ 2) - (∫ (a : Space), gradSq u a) / 2 - ∫ (a : Space), vv a * u a ^ 2 ≤ ∑ i ∈ range 97, ∫ (a : Space), F i a ∂volume
  rw [form₁_self wvv hu.trial]; /-> ⊢ … ≤ ((∫ (x : Space), gradSq u x) / 2 + ∫ (x : Space), vv x * u x ^ 2) + … -/ linarith
lemma pot (H:L.Facts) (x:Config 312) (hx:∀ i j,i≠j→x i≠x j) : NR-CE/2-312*(1/√(2*Real.pi*lp 0))+∑ i,vv (x i) ≤ (molecule 312 156 nuclei).potential x := by
  have h := onsager_clouds x (w:=fun _=>lp 0) (fun _=>H.1.1) (range 97) Zn Rn (v:=lv) fun i hi=>(H.2.1 i (mem_range.1 hi)).2.2.2.1
  --> h : ∑ i, (∑ a ∈ range 97, Zn a * softCoulomb (1 / √(Numerics.lp 0 + lv a)) ‖x i - Rn a‖ - 1 / √(2 * Real.pi * Numerics.lp 0)) - (∑ a ∈ range 97, ∑ b ∈ range 97, Zn a * softCoulomb (1 / √(lv a + lv b)) ‖Rn a - Rn b‖ * Zn b) / 2 ≤ ∑ i, ∑ j < i, softCoulomb (1 / √(Numerics.lp 0 + Numerics.lp 0)) ‖x i - x j‖
  have e : (∑ a∈range 97,∑ b∈range 97,Zn a*softCoulomb (1/√(lv a+lv b)) ‖Rn a-Rn b‖*Zn b)=CE := by
    refine sum_congr rfl fun a _=>sum_congr rfl fun b _=>?_
    --> a : ℕ;  x✝¹ : a ∈ range 97;  b : ℕ;  x✝ : b ∈ range 97
    --> ⊢ … = Zn a * (2 * (1 / √(lv a + lv b)) / √Real.pi * boys 0 ((1 / √(lv a + lv b)) ^ 2 * ∑ k ∈ range 3, (Xn a k - Xn b k) ^ 2)) * Zn b
    simp [softCoulomb_eq_boys,nsq,Rn,sum_range_succ]
  have k := h.trans (sum_le_sum fun i _=>sum_le_sum fun j hj=>softCoulomb_le _ (norm_pos_iff.2 (sub_ne_zero.2 (hx i j (mem_Iio.1 hj).ne'))))
  --> k : ∑ i, (∑ a ∈ range 97, Zn a * softCoulomb (1 / √(Numerics.lp 0 + lv a)) ‖x i - Rn a‖ - 1 / √(2 * Real.pi * Numerics.lp 0)) - (∑ a ∈ range 97, ∑ b ∈ range 97, Zn a * softCoulomb (1 / √(lv a + lv b)) ‖Rn a - Rn b‖ * Zn b) / 2 ≤ ∑ i, ∑ i_1 < i, 1 / ‖x i - x i_1‖
  rw [e] at k
  --> k : … - CE / 2 ≤ ∑ i, ∑ i_1 < i, 1 / ‖x i - x i_1‖
  simp only [molecule,coulomb,nuc,sum_nucleiOf,nuclearRepulsion_nucleiOf,NR,vv,Rn,sum_sub_distrib,sum_const,card_univ,Fintype.card_fin,nsmul_eq_mul] at k ⊢
  --> k : ∑ x_1, ∑ a ∈ range 97, Zn a * softCoulomb (1 / √(Numerics.lp 0 + lv a)) ‖x x_1 - !₂[Xn a 0, Xn a 1, Xn a 2]‖ - ↑312 * (1 / √(2 * Real.pi * Numerics.lp 0)) - CE / 2 ≤ ∑ i, ∑ i_1 < i, 1 / ‖x i - x i_1‖
  --> ⊢ (long)
  push_cast at k
  --> k : … - 312 * … - CE / 2 ≤ ∑ i, ∑ i_1 < i, 1 / ‖x i - x i_1‖  ⊢ (long)
  linarith
lemma lower (H:L.Facts) (hb:B.Facts) : LB≤quantity := by
  have R := regular_molecule 312 156 nuclei
  --> R : Regular (molecule 312 156 nuclei)
  refine R.le_groundEnergy_iff_states.2 fun ψ ⟨s,c,p,n⟩=>?_
  --> ψ : (Fin 312 → Space) → ℝ;  x✝ : (molecule 312 156 nuclei).IsState ψ;  s : ContDiff ℝ (↑⊤) ψ
  --> c : HasCompactSupport ψ;  p : (molecule 312 156 nuclei).Allowed ψ
  --> n : ∫ (x : Fin 312 → Space), ψ x ^ 2 = 1  ⊢ LB ≤ (molecule 312 156 nuclei).energy ψ
  have t : Test ψ := ⟨s,c⟩
  have O (i) (hi:i∈range 97) : Rapid (orb i) ∧ 0≤lc i*(3*lY i^2/8) ∧ ∫ x,orb i x^2≤1 := by
    obtain ⟨a,c,y,-⟩ := H.2.1 i (mem_range.1 hi)
    --> a : 0 < la i;  c : 0 < lc i;  y : 0 < lY i
    refine ⟨by unfold orb ga; simp only [hydrogenState_zero y]; fun_prop (disch:=positivity),by positivity,?_⟩
    --> ⊢ ∫ (x : Space), orb i x ^ 2 ≤ 1
    have m : (0,0,0)∈hydrogenShells 1 := by simp [hydrogenShells]
    have o := hydrogenState_orthonormal y m m
    --> o : ∫ (x : Space), hydrogenState (lY i) (0, 0, 0) x * hydrogenState (lY i) (0, 0, 0) x = if (0, 0, 0) = (0, 0, 0) then 1 else 0
    rw [if_pos rfl,←integral_sub_right_eq_self _ (Rn i)] at o
    --> o : ∫ (x : Space), hydrogenState (lY i) (0, 0, 0) (x - Rn i) * hydrogenState (lY i) (0, 0, 0) (x - Rn i) ∂volume = 1
    refine (integral_mono_of_nonneg (.of_forall fun x=>sq_nonneg _) (integrable_of_integral_eq_one o) (.of_forall fun x=>?_)).trans o.le
    --> x : Space
    --> ⊢ orb i x ^ 2 ≤ (fun x => hydrogenState (lY i) (0, 0, 0) (x - Rn i) * hydrogenState (lY i) (0, 0, 0) (x - Rn i)) x
    simp only [orb,←sq,mul_pow]
    --> ⊢ … ^ 2 * ga (la i) (Rn i) x ^ 2 ≤ … ^ 2
    exact mul_le_of_le_one_right (sq_nonneg _) (pow_le_one₀ (Real.exp_pos _).le (Real.exp_le_one_iff.2 (by nlinarith [sq_nonneg ‖x-Rn i‖])))
  have f (s) := filling_squares (up:=156) s (by norm_num) p t wvv (fun i h=>(O i h).1) (fun i h=>(O i h).2.1) (oneb H hb)
  --> f : ∀ (s : ℕ), (↑(spinCount 312 156 s) * -(Numerics.lp 1 + 97e-4) - ∑ a ∈ range 97, lc a * (3 * lY a ^ 2 / 8) * ∫ (y : Space), orb a y ^ 2) * ∫ (x : Config 312), ψ x ^ 2 ≤ ∑ i with spin 156 i = s, ((∫ (x : Config 312), gradSqOf i ψ x) / 2 + ∫ (x : Config 312), vv (x i) * ψ x ^ 2)
  have a := add_spins (f 0) (f 1)
  --> a : ((↑(spinCount 312 156 0) * -(Numerics.lp 1 + 97e-4) - ∑ a ∈ range 97, lc a * (3 * lY a ^ 2 / 8) * ∫ (y : Space), orb a y ^ 2) * ∫ (x : Config 312), ψ x ^ 2) + (↑(spinCount 312 156 1) * -(Numerics.lp 1 + 97e-4) - ∑ a ∈ range 97, lc a * (3 * lY a ^ 2 / 8) * ∫ (y : Space), orb a y ^ 2) * ∫ (x : Config 312), ψ x ^ 2 ≤ ∑ i, ((∫ (x : Config 312), gradSqOf i ψ x) / 2 + ∫ (x : Config 312), vv (x i) * ψ x ^ 2)
  have b := sum_le_sum fun i h=>mul_le_of_le_one_right (O i h).2.1 (O i h).2.2
  --> b : ∑ i ∈ range 97, lc i * (3 * lY i ^ 2 / 8) * ∫ (x : Space), orb i x ^ 2 ≤ ∑ i ∈ range 97, lc i * (3 * lY i ^ 2 / 8)
  have w := R.weight
  --> w : Weight (molecule 312 156 nuclei).potential
  have I (i:Fin 312) : Integrable fun x:Config 312=>vv (x i)*ψ x^2 := by fun_prop
  have J := integrable_finsetSum univ fun i _=>I i
  --> J : Integrable (fun a => ∑ i, vv (a i) * ψ a ^ 2) volume
  have d : ∫ x,((NR-CE/2-312*(1/√(2*Real.pi*lp 0)))*ψ x^2+∑ i,vv (x i)*ψ x^2) ≤ ∫ x,(molecule 312 156 nuclei).potential x*ψ x^2 := by
    refine integral_mono_ae (Integrable.add (by fun_prop) J) (by fun_prop) ?_
    --> ⊢ (fun x => …) ≤ᵐ[volume] fun x => …
    filter_upwards [ae_distinct] with x hx
    --> x : Fin 312 → Space;  hx : ∀ (i j : Fin 312), i ≠ j → x i ≠ x j
    --> ⊢ (NR - CE / 2 - 312 * (1 / √(2 * Real.pi * Numerics.lp 0))) * ψ x ^ 2 + ∑ i, vv (x i) * ψ x ^ 2 ≤ (molecule 312 156 nuclei).potential x * ψ x ^ 2
    rw [←sum_mul,←add_mul]
    --> ⊢ (NR - CE / 2 - … + ∑ i, vv (x i)) * ψ x ^ 2 ≤ …
    exact mul_le_mul_of_nonneg_right (pot H x hx) (sq_nonneg _)
  rw [integral_add (by fun_prop) J,integral_const_mul,integral_finsetSum _ fun i _=>I i,n] at d
  --> d : … * 1 + ∑ i, ∫ (a : Config 312), vv (a i) * ψ a ^ 2 ≤ …
  rw [energy_eq w t.trial]
  --> ⊢ LB ≤ ∑ i, (∫ (x : Config 312), gradSqOf i ψ x) / (2 * (molecule 312 156 nuclei).mass i) + ∫ (x : Fin 312 → Space), (molecule 312 156 nuclei).potential x * ψ x ^ 2
  simp only [show ∀ i,(molecule 312 156 nuclei).mass i=1 from fun _=>rfl,mul_one]
  --> ⊢ LB ≤ ∑ x, (∫ (x_1 : Config 312), gradSqOf x ψ x_1) / 2 + …
  rw [sum_add_distrib,n,show spinCount 312 156 0=156 from rfl,show spinCount 312 156 1=156 from rfl] at a
  --> a : (↑156 * -(Numerics.lp 1 + 97e-4) - …) * 1 + (↑156 * -(Numerics.lp 1 + 97e-4) - …) * 1 ≤ ∑ x, (∫ (x_1 : Config 312), gradSqOf x ψ x_1) / 2 + ∑ x, ∫ (x_1 : Config 312), vv (x_1 x) * ψ x_1 ^ 2
  push_cast at a
  --> a : (156 * -(Numerics.lp 1 + 97e-4) - …) * 1 + (156 * -(Numerics.lp 1 + 97e-4) - …) * 1 ≤ …
  unfold LB; /-> ⊢ NR - CE / 2 - 312 * (Numerics.lp 1 + 97e-4 + 1 / √(2 * Real.pi * Numerics.lp 0)) - 2 * ∑ i ∈ range 97, lc i * (3 * lY i ^ 2 / 8) ≤ … -/ linarith
end
end

-- Module U
def U.Facts : Prop :=
  (∀ «i» : ℕ, «i» < (361 : ℕ) → ((0 : ℝ) < (Numerics.«al» «i»))) ∧
  (∀ «i» : ℕ, «i» < (156 : ℕ) → ((0 : ℝ) < (Numerics.«uW» «i» «i»))) ∧
  (∀ «i» : ℕ, «i» < (361 : ℕ) → (∀ «j» : ℕ, «j» < (361 : ℕ) → ((|(Numerics.«uP» «i» «j»)|) ≤ ((Numerics.«ud» «i») * (Numerics.«ud» «j»))))) ∧
  True
section
section
open QM Numerics Finset
noncomputable def bs (i:ℕ) := gto (al i) !₂[ce i 0,ce i 1,ce i 2] ![0,0,0]
lemma scrn (H:U.Facts) {p q r s} (hp:p<361) (hq:q<361) (hr:r<361) (hs:s<361) : uE p q r s≤uw p q*ut r s := by
  obtain ⟨a,-,d,-⟩ := H
  --> a : ∀ i < 361, 0 < al i;  d : ∀ i < 361, ∀ j < 361, |uP i j| ≤ ud i * ud j
  have A : 0<uA p q := add_pos (a p hp) (a q hq)
  have B : 0<uA r s := add_pos (a r hr) (a s hs)
  have C : 0<uC := by unfold uC; /-> ⊢ 0 < 2 * Real.pi ^ 2 -/ positivity
  have b (x:ℝ) (h:0≤x) : |boys 0 x|≤1 := by
    rw [abs_of_nonneg (boys_nonneg _ _)]; /-> ⊢ boys 0 x ≤ 1 -/ simpa [boys_at_zero] using boys_antitone 0 h
  have m {x y X Y:ℝ} (h:|x|≤X) (k:|y|≤Y) := abs_le.1 ((abs_mul x y).le.trans (mul_le_mul h k (abs_nonneg _) ((abs_nonneg _).trans h)))
  --> m : ∀ {x y X Y : ℝ}, |x| ≤ X → |y| ≤ Y → -(X * Y) ≤ x * y ∧ x * y ≤ X * Y
  have g : |uG p q r s|≤uC*√(Real.pi/uA p q)* |uK p q| * |uK r s| *1 := by
    simp only [uG,abs_mul,abs_of_pos C,abs_of_nonneg (Real.sqrt_nonneg _)]
    --> ⊢ uC * √(Real.pi / (uA p q + uA r s)) * |uK p q| * |uK r s| * |boys 0 (uA p q * uA r s / (uA p q + uA r s) * ((uQ0 p q - uQ0 r s) ^ 2 + (uQ1 p q - uQ1 r s) ^ 2 + (uQ2 p q - uQ2 r s) ^ 2))| ≤ …
    gcongr
    --> ⊢ uA p q ≤ uA p q + uA r s
    · linarith
    --> ⊢ |boys 0 (uA p q * uA r s / (uA p q + uA r s) * ((uQ0 p q - uQ0 r s) ^ 2 + (uQ1 p q - uQ1 r s) ^ 2 + (uQ2 p q - uQ2 r s) ^ 2))| ≤ 1
    · exact b _ (by positivity)
  have c : |4*uP p q*uP r s-2*uP p s*uP q r|≤6*ud p*ud q*ud r*ud s := by
    obtain ⟨_,_⟩ := m (d p hp q hq) (d r hr s hs)
    --> left✝ : -(ud p * ud q * (ud r * ud s)) ≤ uP p q * uP r s
    --> right✝ : uP p q * uP r s ≤ ud p * ud q * (ud r * ud s)
    obtain ⟨_,_⟩ := m (d p hp s hs) (d q hq r hr)
    --> left✝ : -(ud p * ud s * (ud q * ud r)) ≤ uP p s * uP q r
    --> right✝ : uP p s * uP q r ≤ ud p * ud s * (ud q * ud r)
    rw [abs_le]; /-> ⊢ -(6 * ud p * ud q * ud r * ud s) ≤ … ∧ 4 * uP p q * uP r s - 2 * uP p s * uP q r ≤ 6 * ud p * ud q * ud r * ud s -/ constructor <;> linarith
  exact (m c g).2.trans (le_of_eq (by unfold uw ut; /-> ⊢ 6 * ud p * ud q * ud r * ud s * (uC * √(Real.pi / uA p q) * |uK p q| * |uK r s| * 1) = 6 * uC * √(Real.pi / uA p q) * (ud p * ud q * |uK p q|) * (ud r * ud s * |uK r s|) -/ ring))
lemma eri {p q r s} (a:0<al p+al q) (b:0<al r+al s) : (∫ y,∫ z,(bs p*bs q) y*(bs r*bs s) z/‖y-z‖)=uG p q r s := by
  simp only [Pi.mul_apply,bs]
  --> ⊢ ∫ (y : Space) (z : Space), gto (al p) !₂[ce p 0, ce p 1, ce p 2] ![0, 0, 0] y * gto (al q) !₂[ce q 0, ce q 1, ce q 2] ![0, 0, 0] y * (gto (al r) !₂[ce r 0, ce r 1, ce r 2] ![0, 0, 0] z * gto (al s) !₂[ce s 0, ce s 1, ce s 2] ![0, 0, 0] z) / ‖y - z‖ = uG p q r s
  rw [gto_repulsion a b]
  simp [hermiteSum,hermiteCoulomb_zero,productCentre,uG,uC,uA,uK,uQ0,uQ1,uQ2]
  generalize boys _ _=z
  --> z : ℝ  ⊢ (long)
  field_simp
lemma hone {p q} (a:0<al p) (b:0<al q) : form₁ (fun y=> -(nuclei.map fun n=>n.1/‖y-n.2‖).sum) (bs p) (bs q)=uT p q/2-uV p q := by
  have c := add_pos a b
  --> c : 0 < al p + al q
  have : Trial (bs p) := by unfold bs; /-> ⊢ Trial (gto (al p) !₂[ce p 0, ce p 1, ce p 2] ![0, 0, 0]) -/ fun_prop (disch:=assumption)
  have : Trial (bs q) := by unfold bs; /-> ⊢ Trial (gto (al q) !₂[ce q 0, ce q 1, ce q 2] ![0, 0, 0]) -/ fun_prop (disch:=assumption)
  have e (y:Space) : (nuclei.map fun n=>n.1/‖y-n.2‖).sum*(bs p y*bs q y)=∑ i∈range 97,Zn i*(1/‖y-Rn i‖*(bs p y*bs q y)) := by
    rw [nuc,sum_nucleiOf,sum_mul]; /-> ⊢ ∑ i ∈ range 97, (Zn i, !₂[Xn i 0, Xn i 1, Xn i 2]).1 / ‖y - (Zn i, !₂[Xn i 0, Xn i 1, Xn i 2]).2‖ * (bs p y * bs q y) = … -/ exact sum_congr rfl fun i _=>by simp only [Rn]; /-> i : ℕ;  x✝ : i ∈ range 97  ⊢ Zn i / ‖y - !₂[Xn i 0, Xn i 1, Xn i 2]‖ * (bs p y * bs q y) = Zn i * (1 / ‖y - !₂[Xn i 0, Xn i 1, Xn i 2]‖ * (bs p y * bs q y)) -/ ring
  simp only [form₁,neg_mul,e,←sub_eq_add_neg]
  --> ⊢ ∫ (x : Space), ∑ k, pd (unit k) (bs p) x * pd (unit k) (bs q) x / 2 - ∑ i ∈ range 97, Zn i * (1 / ‖x - Rn i‖ * (bs p x * bs q x)) = uT p q / 2 - uV p q
  rw [integral_sub (by fun_prop) (by fun_prop)]
  --> ⊢ (∫ (a : Space), ∑ k, pd (unit k) (bs p) a * pd (unit k) (bs q) a / 2) - ∫ (a : Space), ∑ i ∈ range 97, Zn i * (1 / ‖a - Rn i‖ * (bs p a * bs q a)) = uT p q / 2 - uV p q
  iterate 2 rw [integral_finsetSum _ (by intros; fun_prop)]
  --> ⊢ (∑ i, ∫ (a : Space), pd (unit i) (bs p) a * pd (unit i) (bs q) a / 2) - ∑ i ∈ range 97, ∫ (a : Space), … = uT p q / 2 - uV p q
  refine congrArg₂ _ ?_ (sum_congr rfl fun i _=>?_)
  --> ⊢ ∑ i, ∫ (a : Space), pd (unit i) (bs p) a * pd (unit i) (bs q) a / 2 = uT p q / 2
  · simp only [integral_div,bs,gto_slopes c]
    --> ⊢ ∑ i, (∏ x, if x = i then qm_slopes (al p) (![ce p 0, ce p 1, ce p 2] x) (![0, 0, 0] x) (al q) (![ce q 0, ce q 1, ce q 2] x) (![0, 0, 0] x) else qm_overlap (al p) (![ce p 0, ce p 1, ce p 2] x) (![0, 0, 0] x) (al q) (![ce q 0, ce q 1, ce q 2] x) (![0, 0, 0] x)) / 2 = uT p q / 2
    simp [Fin.sum_univ_three,Fin.prod_univ_three,uT]; ring
  --> i : ℕ;  x✝ : i ∈ range 97
  --> ⊢ … = Zn i * (2 * Real.pi * uK p q * boys 0 (uA p q * ((uQ0 p q - Xn i 0) ^ 2 + (uQ1 p q - Xn i 1) ^ 2 + (uQ2 p q - Xn i 2) ^ 2)))
  · rw [integral_const_mul,bs,bs,gto_coulomb c]
    --> ⊢ Zn i * (2 * Real.pi / (al p + al q) * hermiteSum (al p) !₂[ce p 0, ce p 1, ce p 2] ![0, 0, 0] (al q) !₂[ce q 0, ce q 1, ce q 2] ![0, 0, 0] fun t => hermiteCoulomb 0 (al p + al q) t (productCentre (al p) !₂[ce p 0, ce p 1, ce p 2] (al q) !₂[ce q 0, ce q 1, ce q 2] - Rn i)) = …
    congr 1
    --> ⊢ … = 2 * Real.pi * uK p q * …
    simp [hermiteSum,hermiteCoulomb_zero,productCentre,Rn,uA,uK,uQ0,uQ1,uQ2]; ring
lemma tri (S:Finset ℕ) (f:ℕ→ℕ→ℝ) (h:∀ p∈S,∀ q∈S,f p q=f q p) : ∑ p∈S,∑ q∈S,f p q=∑ p∈S,∑ q∈S,if p<q then 0 else (if q<p then 2 else 1)*f p q := by
  let g (p q:ℕ) := if p<q then 0 else (if q<p then 2 else 1)*f p q
  have e (p) (hp:p∈S) (q) (hq:q∈S) : f p q=(g p q+g q p)/2 := by have := h p hp q hq; unfold g; /-> this : f p q = f q p  ⊢ f p q = ((if p < q then 0 else (if q < p then 2 else 1) * f p q) + if q < p then 0 else (if p < q then 2 else 1) * f q p) / 2 -/ split_ifs <;> first | omega | linarith
  change _=∑ p∈S,∑ q∈S,g p q
  --> ⊢ ∑ p ∈ S, ∑ q ∈ S, f p q = ∑ p ∈ S, ∑ q ∈ S, g p q
  clear_value g
  rw [sum_congr rfl fun p hp=>sum_congr rfl (e p hp)]
  --> ⊢ ∑ p ∈ S, ∑ x ∈ S, (g p x + g x p) / 2 = ∑ p ∈ S, ∑ q ∈ S, g p q
  simp only [←sum_div,sum_add_distrib]
  --> ⊢ (∑ x ∈ S, ∑ x_1 ∈ S, g x x_1 + ∑ x ∈ S, ∑ x_1 ∈ S, g x_1 x) / 2 = ∑ p ∈ S, ∑ q ∈ S, g p q
  linarith [sum_comm (s:=S) (t:=S) (f:=g)]
lemma sy {p q r s} (a:0<al p+al q) (b:0<al r+al s) : uE p q r s=uE q p s r := by
  have P (i j) : uP i j=uP j i := by simp only [uP,mul_comm]
  rw [uE,uE,←eri a b,←eri (p:=q) (q:=p) (r:=s) (s:=r) (by linarith) (by linarith),mul_comm (bs q),mul_comm (bs s),P q p,P s r]; /-> ⊢ (4 * uP p q * uP r s - 2 * uP p s * uP q r) * ∫ (y : Space) (z : Space), (bs p * bs q) y * (bs r * bs s) z / ‖y - z‖ = (4 * uP p q * uP r s - 2 * uP q r * uP p s) * ∫ (y : Space) (z : Space), (bs p * bs q) y * (bs r * bs s) z / ‖y - z‖ -/ ring
lemma upper (H:U.Facts) : quantity≤UB := by
  have a := H.1
  --> a : ∀ i < 361, 0 < al i
  have t : ∀ p<361,Trial (bs p) := fun p h=>by have := a p h; unfold bs; /-> p : ℕ;  h : p < 361;  this : 0 < al p  ⊢ Trial (gto (al p) !₂[ce p 0, ce p 1, ce p 2] ![0, 0, 0]) -/ fun_prop (disch:=assumption)
  have o : Orbitals 156 (combine 361 bs uU) := orbitals_of_gramSchmidt t uS co uW
    (fun p hp q hq=>by rw [bs,bs,gto_overlap (add_pos (a p hp) (a q hq)),Fin.prod_univ_three]; rfl)
    (fun j _ i _=>by rw [uW]; /-> j : ℕ;  x✝¹ : j < 156;  i : ℕ;  x✝ : i ≤ j  ⊢ ∑ p ∈ range 361, co j p * uZ i p - ∑ k ∈ range i, uW k j * uW k i / uW k k = ∑ p ∈ range 361, co j p * ∑ q ∈ range 361, uS p q * co i q - ∑ k ∈ range i, uW k j * uW k i / uW k k -/ first | rfl | simp only [uZ,←sum_attach (range i)])
    (fun i p=>by rw [uU] <;> simp only [←sum_attach (range i)]) H.2.1
  obtain ⟨x,y,z⟩ := occupy_spec (N:=312) o o rfl
  --> x : Trial (occupy 312 156 (combine 361 bs uU) (combine 361 bs uU))
  --> y : Pauli 156 (occupy 312 156 (combine 361 bs uU) (combine 361 bs uU))
  --> z : ∫ (x : Config 312), occupy 312 156 (combine 361 bs uU) (combine 361 bs uU) x ^ 2 = 1
  refine (regular_molecule 312 156 nuclei).groundEnergy_le (Smoothable.admits (smoothable_pauli _) x y) (by rw [z]; norm_num) ?_
  --> ⊢ (molecule 312 156 nuclei).energy (occupy 312 156 (combine 361 bs uU) (combine 361 bs uU)) ≤ UB * ∫ (x : Config 312), occupy 312 156 (combine 361 bs uU) (combine 361 bs uU) x ^ 2
  rw [z,mul_one,←form_self,(elements_molecule 312 156 nuclei).density t (P:=uP) (Q:=uP) o o rfl (fun _ _=>rfl) (fun _ _=>rfl),UB]
  refine add_le_add (add_le_add ?_ ?_) (div_le_div_of_nonneg_right ?_ (by norm_num))
  --> ⊢ nuclearRepulsion nuclei ≤ NR
  · rw [nuc,nuclearRepulsion_nucleiOf,NR]
  --> ⊢ ∑ p ∈ range 361, ∑ q ∈ range 361, (uP p q + uP p q) * form₁ (fun y => -(List.map (fun n => n.1 / ‖y - n.2‖) nuclei).sum) (bs p) (bs q) ≤ ∑ p ∈ range 361, ∑ q ∈ range 361, (uP p q + uP p q) * (uT p q / 2 - uV p q)
  · refine sum_le_sum fun p hp=>sum_le_sum fun q hq=>?_
    --> p : ℕ;  hp : p ∈ range 361;  q : ℕ;  hq : q ∈ range 361
    --> ⊢ (uP p q + uP p q) * form₁ (fun y => -(List.map (fun n => n.1 / ‖y - n.2‖) nuclei).sum) (bs p) (bs q) ≤ (uP p q + uP p q) * (uT p q / 2 - uV p q)
    rw [mem_range] at hp hq
    --> hp : p < 361;  hq : q < 361
    rw [hone (a p hp) (a q hq)]
  have A {p q} (hp:p∈range 361) (hq:q∈range 361) := add_pos (a p (mem_range.1 hp)) (a q (mem_range.1 hq))
  --> A : ∀ {p q : ℕ}, p ∈ range 361 → q ∈ range 361 → 0 < al p + al q  ⊢ (long)
  trans ∑ p∈range 361,∑ q∈range 361,∑ r∈range 361,∑ s∈range 361,uE p q r s
  --> ⊢ ∑ p ∈ range 361, ∑ q ∈ range 361, ∑ r ∈ range 361, ∑ s ∈ range 361, ((uP p q + uP p q) * (uP r s + uP r s) - uP p s * uP q r - uP p s * uP q r) * ∫ (y : Space) (z : Space), (bs p * bs q) y * (bs r * bs s) z / ‖y - z‖ ≤ ∑ p ∈ range 361, ∑ q ∈ range 361, ∑ r ∈ range 361, ∑ s ∈ range 361, uE p q r s
  · refine sum_le_sum fun p hp=>sum_le_sum fun q hq=>sum_le_sum fun r hr=>sum_le_sum fun s hs=>?_
    --> p : ℕ;  hp : p ∈ range 361;  q : ℕ;  hq : q ∈ range 361;  r : ℕ;  hr : r ∈ range 361;  s : ℕ
    --> hs : s ∈ range 361  ⊢ … ≤ uE p q r s
    rw [eri (A hp hq) (A hr hs),uE]; /-> ⊢ … * uG p q r s ≤ (4 * uP p q * uP r s - 2 * uP p s * uP q r) * uG p q r s -/ linarith
  --> ⊢ ∑ p ∈ range 361, ∑ q ∈ range 361, ∑ r ∈ range 361, ∑ s ∈ range 361, uE p q r s ≤ ∑ p ∈ range 361, ∑ q ∈ range 361, if p < q then 0 else (if q < p then 2 else 1) * if uw p q * uTot < 1e-3 then uw p q * uTot else ∑ r ∈ range 361, ∑ s ∈ range 361, if ut r s < uh p q then uw p q * ut r s else uE p q r s
  refine (tri _ _ fun p hp q hq=>sum_comm.trans (sum_congr rfl fun r hr=>sum_congr rfl fun s hs=>sy (A hp hq) (A hs hr))).le.trans ?_
  --> ⊢ (∑ p ∈ range 361, ∑ q ∈ range 361, if p < q then 0 else (if q < p then 2 else 1) * ∑ x ∈ range 361, ∑ y ∈ range 361, uE p q x y) ≤ …
  refine sum_le_sum fun p hp=>sum_le_sum fun q hq=>?_
  --> p : ℕ;  hp : p ∈ range 361;  q : ℕ;  hq : q ∈ range 361  ⊢ (if p < q then 0 else …) ≤ …
  rw [mem_range] at hp hq
  --> hp : p < 361;  hq : q < 361
  by_cases h:p<q
  --> h : p < q
  · simp only [if_pos h,le_refl]
  --> h : ¬p < q
  rw [if_neg h,if_neg h]
  --> ⊢ (if q < p then 2 else 1) * ∑ x ∈ range 361, ∑ y ∈ range 361, uE p q x y ≤ (if q < p then 2 else 1) * if uw p q * uTot < 1e-3 then uw p q * uTot else ∑ r ∈ range 361, ∑ s ∈ range 361, if ut r s < uh p q then uw p q * ut r s else uE p q r s
  try simp only [Nat.cast_ofNat,Nat.cast_one]
  refine mul_le_mul_of_nonneg_left ?_ (by positivity)
  --> ⊢ ∑ x ∈ range 361, ∑ y ∈ range 361, uE p q x y ≤ if uw p q * uTot < 1e-3 then uw p q * uTot else ∑ r ∈ range 361, ∑ s ∈ range 361, if ut r s < uh p q then uw p q * ut r s else uE p q r s
  split_ifs
  --> h✝ : uw p q * uTot < 1e-3  ⊢ ∑ x ∈ range 361, ∑ y ∈ range 361, uE p q x y ≤ uw p q * uTot
  · simp only [uTot,mul_sum]
    --> ⊢ ∑ x ∈ range 361, ∑ y ∈ range 361, uE p q x y ≤ ∑ x ∈ range 361, ∑ i ∈ range 361, uw p q * ut x i
    exact sum_le_sum fun r hr=>sum_le_sum fun s hs=>scrn H hp hq (mem_range.1 hr) (mem_range.1 hs)
  --> h✝ : ¬uw p q * uTot < 1e-3
  --> ⊢ ∑ x ∈ range 361, ∑ y ∈ range 361, uE p q x y ≤ ∑ r ∈ range 361, ∑ s ∈ range 361, if ut r s < uh p q then uw p q * ut r s else uE p q r s
  · refine sum_le_sum fun r hr=>sum_le_sum fun s hs=>?_
    --> r : ℕ;  hr : r ∈ range 361;  s : ℕ;  hs : s ∈ range 361
    --> ⊢ uE p q r s ≤ if ut r s < uh p q then uw p q * ut r s else uE p q r s
    split_ifs
    --> h✝ : ut r s < uh p q  ⊢ uE p q r s ≤ uw p q * ut r s
    exacts [scrn H hp hq (mem_range.1 hr) (mem_range.1 hs),le_rfl]
end
end

-- Module Main
def Main.Facts : Prop :=
  ((-(3233.137 : ℝ)) ≤ (Numerics.«LB»)) ∧
  ((Numerics.«UB») < (-(1777.48 : ℝ))) ∧
  True
theorem Facts.B (h : _root_.Facts) : B.Facts :=
  ⟨h.1, trivial⟩
theorem Facts.L (h : _root_.Facts) : L.Facts :=
  ⟨h.2.1, h.2.2.1, h.2.2.2.1, h.2.2.2.2.1, trivial⟩
theorem Facts.U (h : _root_.Facts) : U.Facts :=
  ⟨h.2.2.2.2.2.1, h.2.2.2.2.2.2.1, h.2.2.2.2.2.2.2.1, trivial⟩
theorem Facts.Main (h : _root_.Facts) : Main.Facts :=
  ⟨h.2.2.2.2.2.2.2.2.1, h.2.2.2.2.2.2.2.2.2.1, trivial⟩
section
theorem main : Facts → Claim (-3233.137) ∧ ¬Claim (-1777.48) :=
  fun h => ⟨h.Main.1.trans (lower h.L h.B),not_le.2 ((upper h.U).trans_lt h.Main.2.1)⟩
end
```
